# MgB₂H₄: region charge: bounds proved in Lean

## Problem

I want rigorous lower and upper bounds on the population of a region in the ground state of the molecule MgB₂H₄ (SMILES [BH2][Mg][BH2]). That is the mean number of electrons closer to the hydrogen nucleus at (0, 1.904, 5.624) than to any other. The Hamiltonian is the nonrelativistic Coulomb one, with fixed point nuclei, whose positions the Lean file below gives in bohr. If the lowest level is degenerate, I want the least value over its real wave functions.

## Result

The exact value is between 0.0 and 6.50000000000000000001.

## The claim in Lean 4

```lean
import Mathlib

open MeasureTheory

abbrev Space := EuclideanSpace ℝ (Fin 3)

/-- `N` quantum particles: their masses, their potential energy, and a condition on their wave function. -/
structure Particles (N : ℕ) where
  mass : Fin N → ℝ
  potential : (Fin N → Space) → ℝ
  Allowed : ((Fin N → Space) → ℝ) → Prop

def Particles.IsState {N : ℕ} (S : Particles N) (ψ : (Fin N → Space) → ℝ) : Prop :=
  ContDiff ℝ (⊤ : ℕ∞) ψ ∧ HasCompactSupport ψ ∧ S.Allowed ψ ∧ ∫ x, ψ x ^ 2 = 1

noncomputable def kinetic {N : ℕ} (mass : Fin N → ℝ) (ψ : (Fin N → Space) → ℝ)
    (x : Fin N → Space) : ℝ :=
  ∑ i, ∑ k, fderiv ℝ ψ x (Pi.single i (EuclideanSpace.single k 1)) ^ 2 / (2 * mass i)

noncomputable def Particles.energy {N : ℕ} (S : Particles N) (ψ : (Fin N → Space) → ℝ) : ℝ :=
  ∫ x, (kinetic S.mass ψ x + S.potential x * ψ x ^ 2)

noncomputable def Particles.groundEnergy {N : ℕ} (S : Particles N) : ℝ :=
  sInf (S.energy '' {ψ | S.IsState ψ})

/-- The Pauli principle for electrons, of which the first `up` have spin up and the rest spin down. -/
def Pauli {N : ℕ} (up : ℕ) (ψ : (Fin N → Space) → ℝ) : Prop :=
  ∀ i j : Fin N, i ≠ j → (i.val < up ↔ j.val < up) → ∀ x, ψ (x ∘ Equiv.swap i j) = -ψ x

/-- The Coulomb energy of electrons at `x`, among nuclei given as (charge, position). -/
noncomputable def coulomb {N : ℕ} (nuclei : List (ℝ × Space)) (x : Fin N → Space) : ℝ :=
  ∑ i, ((∑ j ∈ Finset.Iio i, 1 / ‖x i - x j‖) - (nuclei.map fun n => n.1 / ‖x i - n.2‖).sum)

/-- The Coulomb repulsion of the nuclei, with each pair counted once. -/
noncomputable def nuclearRepulsion : List (ℝ × Space) → ℝ
  | [] => 0
  | n :: rest => (rest.map fun m => n.1 * m.1 / ‖n.2 - m.2‖).sum + nuclearRepulsion rest

/-- `N` electrons, `up` of them with spin up, among fixed nuclei. -/
noncomputable def molecule (N up : ℕ) (nuclei : List (ℝ × Space)) : Particles N where
  mass _ := 1
  potential x := coulomb nuclei x + nuclearRepulsion nuclei
  Allowed := Pauli up

/-- The same particles, with a further condition on their wave function. -/
def Particles.restrict {N : ℕ} (S : Particles N) (P : ((Fin N → Space) → ℝ) → Prop) : Particles N :=
  { S with Allowed := fun ψ => S.Allowed ψ ∧ P ψ }

/-- The same particles, with `V` added to their potential energy. -/
def Particles.perturb {N : ℕ} (S : Particles N) (V : (Fin N → Space) → ℝ) : Particles N :=
  { S with potential := fun x => S.potential x + V x }

/-- The energy levels, by the min-max principle. They are counted from 0, with multiplicity. -/
noncomputable def Particles.level {N : ℕ} (S : Particles N) (k : ℕ) : ℝ :=
  sInf {E | ∃ ψ : Fin (k + 1) → (Fin N → Space) → ℝ, ∀ c : Fin (k + 1) → ℝ, ∑ a, c a ^ 2 = 1 →
    S.IsState (∑ a, c a • ψ a) ∧ S.energy (∑ a, c a • ψ a) ≤ E}

noncomputable def mean {N : ℕ} (f ψ : (Fin N → Space) → ℝ) : ℝ :=
  ∫ x, f x * ψ x ^ 2

/-- The value of `A` in the ground state, or its least value if there are several: the lower limit of
`A ψ` as the energy of `ψ` tends to the lowest. -/
noncomputable def Particles.groundValue {N : ℕ} (S : Particles N) (A : ((Fin N → Space) → ℝ) → ℝ) : ℝ :=
  sSup {a | ∃ ε > 0, ∀ ψ, S.IsState ψ → S.energy ψ ≤ S.groundEnergy + ε → a ≤ A ψ}

/-- The number of electrons in `region`. -/
noncomputable def electronsIn {N : ℕ} (region : Set Space) (x : Fin N → Space) : ℝ :=
  ∑ i, region.indicator (fun _ => 1) (x i)

/-- The points that are at least as close to `p` as to every nucleus. -/
def voronoi (nuclei : List (ℝ × Space)) (p : Space) : Set Space :=
  {y | ∀ n ∈ nuclei, ‖y - p‖ ≤ ‖y - n.2‖}

noncomputable def nuclei : List (ℝ × Space) :=
  [(5, !₂[0, 0, 4.36]), (12, !₂[0, 0, 0]), (5, !₂[0, 0, -4.36]),
   (1, !₂[0, 1.904, 5.624]), (1, !₂[0, -1.904, 5.624]), (1, !₂[0, 1.904, -5.624]),
   (1, !₂[0, -1.904, -5.624])]

def region : Set Space :=
  voronoi nuclei !₂[0, 1.904, 5.624]

noncomputable def quantity : ℝ :=
  (molecule 26 13 nuclei).groundValue (mean (electronsIn region))

def Claim (bound : ℝ) : Prop :=
  bound ≤ quantity
```

No numerical facts are assumed, so `Facts` below is just `True`.

## Proof

Comments that start with `-->` or `/->` are Lean's own output: what is new in the first goal and its hypotheses before the next tactic, apart from very long entries. In them, … is a subterm that hasn't changed since that goal or hypothesis was last shown.

```lean
noncomputable section
abbrev X := Fin 26 → Space
abbrev M := molecule 26 13 nuclei
lemma ballI (r:ℝ) : IntegrableOn (fun v:Space => 1/‖v‖) (Metric.ball 0 r) := by
  apply integrableOn_ball_of_norm_le_rpow (C:=1) (α:=1)
  · simp
  · simp [Real.rpow_neg_one]
  · exact Measurable.aestronglyMeasurable (by fun_prop)
  · simp
lemma sing (i:Fin 26) (c:(Fin 25→Space)→Space) (hc:Continuous c) {K:Set X} (hK:IsCompact K) :
    IntegrableOn (fun x:X => 1/‖x i-c (fun j=>x (i.succAbove j))‖) K := by
  have a : MeasurePreserving (fun p:(Fin 25→Space)×Space => (p.1,p.2-c p.1)) (volume.prod volume) (volume.prod volume) :=
    (MeasurePreserving.id volume).skew_product (g:=fun p v=>v-c p) (by fun_prop)
      (ae_of_all _ fun p=>(measurePreserving_sub_right volume (c p)).map_eq)
  have b := a.comp (Measure.measurePreserving_swap.comp (volume_preserving_piFinSuccAbove (fun _=>Space) i))
  --> b : MeasurePreserving ((fun p => (p.1, p.2 - c p.1)) ∘ Prod.swap ∘ ⇑(MeasurableEquiv.piFinSuccAbove (fun x => Space) i)) volume (volume.prod volume)
  obtain ⟨r,hr⟩ := (hK.image (f:=fun x:X=>x i-c (fun j=>x (i.succAbove j))) (by fun_prop)).isBounded.subset_ball 0
  --> r : ℝ;  hr : (fun x => x i - c fun j => x (i.succAbove j)) '' K ⊆ Metric.ball 0 r
  have k := hK.image (f:=fun (x:X) j=>x (i.succAbove j)) (by fun_prop)
  --> k : IsCompact ((fun x j => x (i.succAbove j)) '' K)
  have d := Integrable.mul_prod ((continuous_const (y:=(1:ℝ))).continuousOn.integrableOn_compact (μ:=volume) k) (ballI r)
  --> d : Integrable (fun z => 1 * (1 / ‖z.2‖)) ((volume.restrict ((fun x j => x (i.succAbove j)) '' K)).prod (volume.restrict (Metric.ball 0 r)))
  rw [Measure.prod_restrict] at d
  --> d : Integrable (fun z => 1 * (1 / ‖z.2‖)) ((volume.prod volume).restrict (… ×ˢ Metric.ball 0 r))
  simp only [one_mul] at d
  --> d : Integrable (fun z => 1 / ‖z.2‖) …
  have e := (b.restrict_preimage (k.measurableSet.prod measurableSet_ball)).integrable_comp_of_integrable d
  --> e : Integrable ((fun z => 1 / ‖z.2‖) ∘ (fun p => (p.1, p.2 - c p.1)) ∘ Prod.swap ∘ ⇑(MeasurableEquiv.piFinSuccAbove (fun x => Space) i)) (volume.restrict ((fun p => (p.1, p.2 - c p.1)) ∘ Prod.swap ∘ ⇑(MeasurableEquiv.piFinSuccAbove (fun x => Space) i) ⁻¹' ((fun x j => x (i.succAbove j)) '' K) ×ˢ Metric.ball 0 r))
  exact IntegrableOn.mono_set e (fun x hx=>⟨⟨x,hx,rfl⟩,hr ⟨x,hx,rfl⟩⟩)
lemma loc : LocallyIntegrable M.potential := …  -- left out, as it's proved elsewhere
lemma sqI {V f:X→ℝ} (v:LocallyIntegrable V) (c:Continuous f) (h:HasCompactSupport f) : Integrable fun x=>V x*f x^2 :=
  v.integrable_smul_right_of_hasCompactSupport (c.pow 2) (h.comp_left (g:=fun t:ℝ=>t^2) (by simp))
lemma sqJ {f:X→ℝ} (c:Continuous f) (h:HasCompactSupport f) : Integrable fun x=>f x^2 := by
  simpa using sqI (locallyIntegrable_const 1) c h
def G (f:X→ℝ) := ContDiff ℝ (⊤:ℕ∞) f ∧ HasCompactSupport f ∧ Pauli 13 f
def D (f:X→ℝ) (x:X) := kinetic M.mass f x+M.potential x*f x^2
lemma G.n {f} (h:G f) : Integrable fun x=>f x^2 := sqJ h.1.continuous h.2.1
lemma G.d {f} (h:G f) : Integrable (D f) := by
  refine Integrable.add (integrable_finset_sum _ fun i _=>integrable_finset_sum _ fun k _=>Integrable.div_const ?_ _) (sqI loc h.1.continuous h.2.1)
  --> i : Fin 26;  x✝¹ : i ∈ Finset.univ;  k : Fin 3;  x✝ : k ∈ Finset.univ
  --> ⊢ Integrable (fun a => (fderiv ℝ f a) (Pi.single i (EuclideanSpace.single k 1)) ^ 2) volume
  exact sqJ ((h.1.continuous_fderiv (by simp)).clm_apply continuous_const) (h.2.1.fderiv_apply ℝ _)
def r (k:Fin 3) : Space ≃ₗᵢ[ℝ] Space := LinearIsometryEquiv.piLpCongrRight 2 fun j=>if j=k then .neg ℝ else .refl ℝ ℝ
lemma ra (k v j) : r k v j=if j=k then -v j else v j := by
  by_cases h:j=k <;> simp [r,h]
def R (k:Fin 3) : X ≃L[ℝ] X := .piCongrRight fun _=>(r k).toContinuousLinearEquiv
lemma Ra (k x i) : R k x i=r k (x i) := rfl
lemma RR (k x) : R k (R k x)=x := by
  ext i j; simp only [Ra,ra]; split_ifs <;> simp
lemma RC (k l x) : R k (R l x)=R l (R k x) := by
  ext i j; simp only [Ra,ra]; /-> i : Fin 26;  j : Fin 3  ⊢ (if j = k then -if j = l then -(x i).ofLp j else (x i).ofLp j else if j = l then -(x i).ofLp j else (x i).ofLp j) = if j = l then -if j = k then -(x i).ofLp j else (x i).ofLp j else if j = k then -(x i).ofLp j else (x i).ofLp j -/ split_ifs <;> simp
lemma mp (k) : MeasurePreserving (R k) := volume_preserving_pi fun _=>(r k).measurePreserving
lemma dbl (k) {f:X→ℝ} (h:Integrable f) : Integrable (fun x=>f x+f (R k x)) ∧ ∫ x,(f x+f (R k x))=2*∫ x,f x := by
  have a : Integrable fun x=>f (R k x) := (mp k).integrable_comp_of_integrable h
  refine ⟨h.add a,?_⟩
  --> ⊢ ∫ (x : X), f x + f ((R k) x) = 2 * ∫ (x : X), f x
  rw [integral_add h a,(mp k).integral_comp (R k).toHomeomorph.measurableEmbedding,two_mul]
lemma pot (k) (h:k=1∨k=2) (x) : M.potential (R k x)=M.potential x := by
  simp only [molecule,coulomb,Ra,←map_sub,LinearIsometryEquiv.norm_map,add_left_inj]
  refine Finset.sum_congr rfl fun i _=>?_
  rw [sub_right_inj]
  rcases h with rfl|rfl <;> simp [nuclei,EuclideanSpace.norm_eq,Fin.sum_univ_three,ra] <;> ring_nf
lemma kin (k) (f:X→ℝ) (x) : kinetic M.mass (f∘R k) x=kinetic M.mass f (R k x) := …  -- left out, as it's proved elsewhere
lemma nor {f} (h:G f) (E:ℝ) (H:∀c:ℝ,M.IsState (c•f)→E<M.energy (c•f)) :
    ((∫ x,f x^2)=0 ∧ ∫ x,D f x=0) ∨ E*(∫ x,f x^2)<∫ x,D f x := by
  rcases (show 0≤∫ x,f x^2 by positivity).eq_or_lt with z|p
  --> z : 0 = ∫ (x : X), f x ^ 2
  · have a := (integral_eq_zero_iff_of_nonneg (fun x=>sq_nonneg (f x)) h.n).1 z.symm
    --> a : (fun x => f x ^ 2) =ᵐ[volume] 0
    have b : f=0 := (h.1.continuous.ae_eq_iff_eq volume continuous_zero).1 (a.mono fun x hx=>by simpa using hx)
    left; /-> ⊢ ∫ (x : X), f x ^ 2 = 0 ∧ ∫ (x : X), D f x = 0 -/ simp [b,D,kinetic]
  --> p : 0 < ∫ (x : X), f x ^ 2
  right
  --> ⊢ E * ∫ (x : X), f x ^ 2 < ∫ (x : X), D f x
  obtain ⟨c,hc⟩ : ∃c:ℝ,c^2=(∫ x,f x^2)⁻¹ := ⟨_,Real.sq_sqrt (by positivity)⟩
  have a := H c ⟨h.1.const_smul c,h.2.1.mul_left (f:=fun _=>c),fun i j a b x=>by simp [h.2.2 i j a b x],by simp [mul_pow,integral_const_mul,hc,p.ne']⟩
  --> a : E < M.energy (c • f)
  have b : M.energy (c•f)=c^2*∫ x,D f x := by
    rw [←integral_const_mul]
    --> ⊢ M.energy (c • f) = ∫ (a : X), c ^ 2 * D f a
    refine integral_congr_ae (ae_of_all _ fun x=>?_)
    --> x : Fin 26 → Space
    --> ⊢ (fun x => kinetic M.mass (c • f) x + M.potential x * (c • f) x ^ 2) x = (fun a => c ^ 2 * D f a) x
    simp [D,kinetic,fderiv_const_smul (h.1.differentiable (by simp) x),mul_pow,mul_add,Finset.mul_sum,mul_div_assoc,mul_left_comm]
  rwa [b,hc,inv_mul_eq_div,lt_div_iff₀ p] at a
lemma par (k) {a b f:X→ℝ} (A:Integrable a) (B:Integrable b) (F:Integrable f) (h:∀x,a x+b x=2*(f x+f (R k x))) : (∫ x,a x)+(∫ x,b x)=4*∫ x,f x := by
  rw [←integral_add A B]; simp only [h]; rw [integral_const_mul,(dbl k F).2]; /-> ⊢ 2 * (2 * ∫ (x : X), f x) = 4 * ∫ (x : X), f x -/ ring
lemma sy (k) (hk:k=1∨k=2) {f} (h:M.IsState f) : ∃g,M.IsState g ∧ M.energy g≤M.energy f ∧
    (∃s:ℝ,s^2=1 ∧ ∀x,g (R k x)=s*g x) ∧ ∀l s,(∀x,f (R l x)=s*f x)→∀x,g (R l x)=s*g x := by
  have F:G f := ⟨h.1,h.2.1,h.2.2.1⟩
  have C := h.1.comp (R k).contDiff
  --> C : ContDiff ℝ (↑⊤) (f ∘ ⇑(R k))
  let u (s:ℝ) := f+s•(f∘R k)
  have U (s) : G (u s) := by
    refine ⟨h.1.add (C.const_smul s),h.2.1.add ((h.2.1.comp_homeomorph (R k).toHomeomorph).mul_left (f:=fun _=>s)),fun i j a b x=>?_⟩
    --> i j : Fin 26;  a : i ≠ j;  b : ↑i < 13 ↔ ↑j < 13;  x : Fin 26 → Space
    --> ⊢ u s (x ∘ ⇑(Equiv.swap i j)) = -u s x
    have : f (R k (x∘Equiv.swap i j))= -f (R k x) := F.2.2 i j a b (R k x)
    simp [u,this,F.2.2 i j a b x,add_comm]
  have n := par k (U 1).n (U (-1)).n F.n (fun x=>by simp [u]; /-> x : X  ⊢ (f x + f ((R k) x)) ^ 2 + (f x + -f ((R k) x)) ^ 2 = 2 * (f x ^ 2 + f ((R k) x) ^ 2) -/ ring)
  --> n : (∫ (x : X), u 1 x ^ 2) + ∫ (x : X), u (-1) x ^ 2 = 4 * ∫ (x : X), f x ^ 2
  rw [h.2.2.2] at n
  --> n : (∫ (x : X), u 1 x ^ 2) + ∫ (x : X), u (-1) x ^ 2 = 4 * 1
  have e : _=4*M.energy f := par k (U 1).d (U (-1)).d F.d (fun x=>by
    --> x : X
    --> ⊢ D (u 1) x + D (u (-1)) x = 2 * (kinetic M.mass f x + M.potential x * f x ^ 2 + (kinetic M.mass f ((R k) x) + M.potential ((R k) x) * f ((R k) x) ^ 2))
    have d (s) : fderiv ℝ (u s) x=fderiv ℝ f x+s•fderiv ℝ (f∘R k) x :=
      ((h.1.differentiable (by simp) x).hasFDerivAt.add ((C.differentiable (by simp) x).hasFDerivAt.const_smul s)).fderiv
    have : kinetic M.mass (u 1) x+kinetic M.mass (u (-1)) x=2*(kinetic M.mass f x+kinetic M.mass (f∘R k) x) := by
      simp only [kinetic,←Finset.sum_add_distrib,Finset.mul_sum,d]
      refine Finset.sum_congr rfl fun i _=>Finset.sum_congr rfl fun j _=>?_
      --> i : Fin 26;  x✝¹ : i ∈ Finset.univ;  j : Fin 3;  x✝ : j ∈ Finset.univ
      --> ⊢ (fderiv ℝ f x + 1 • fderiv ℝ (f ∘ ⇑(R k)) x) (Pi.single i (EuclideanSpace.single j 1)) ^ 2 / (2 * M.mass i) + (fderiv ℝ f x + -1 • fderiv ℝ (f ∘ ⇑(R k)) x) (Pi.single i (EuclideanSpace.single j 1)) ^ 2 / (2 * M.mass i) = 2 * ((fderiv ℝ f x) (Pi.single i (EuclideanSpace.single j 1)) ^ 2 / (2 * M.mass i) + (fderiv ℝ (f ∘ ⇑(R k)) x) (Pi.single i (EuclideanSpace.single j 1)) ^ 2 / (2 * M.mass i))
      simp; /-> ⊢ (… + …) ^ 2 / (2 * M.mass i) + ((fderiv ℝ f x) (Pi.single i (EuclideanSpace.single j 1)) + -(fderiv ℝ (f ∘ ⇑(R k)) x) (Pi.single i (EuclideanSpace.single j 1))) ^ 2 / (2 * M.mass i) = 2 * ((fderiv ℝ f x) (Pi.single i (EuclideanSpace.single j 1)) ^ 2 / (2 * M.mass i) + (fderiv ℝ (f ∘ ⇑(R k)) x) (Pi.single i (EuclideanSpace.single j 1)) ^ 2 / (2 * M.mass i)) -/ ring
    have v (s) : u s x=f x+s*f (R k x) := rfl
    rw [kin] at this
    --> this : kinetic M.mass (u 1) x + kinetic M.mass (u (-1)) x = 2 * (kinetic M.mass f x + kinetic M.mass f ((R k) x))
    simp only [D,pot k hk,v]; /-> ⊢ kinetic M.mass (u 1) x + M.potential x * (f x + 1 * f ((R k) x)) ^ 2 + (kinetic M.mass (u (-1)) x + M.potential x * (f x + -1 * f ((R k) x)) ^ 2) = 2 * (… + (kinetic M.mass f ((R k) x) + M.potential x * f ((R k) x) ^ 2)) -/ linear_combination this)
  --> e : (∫ (x : X), D (u 1) x) + ∫ (x : X), D (u (-1)) x = 4 * M.energy f
  by_contra H
  --> H : ¬∃ g, M.IsState g ∧ M.energy g ≤ M.energy f ∧ (∃ s, s ^ 2 = 1 ∧ ∀ (x : X), g ((R k) x) = s * g x) ∧ ∀ (l : Fin 3) (s : ℝ), (∀ (x : X), f ((R l) x) = s * f x) → ∀ (x : X), g ((R l) x) = s * g x
  --> ⊢ False
  have w (s:ℝ) (hs:s=1∨s= -1) := nor (U s) (M.energy f) fun c hc=>not_le.1 fun le=>H
    ⟨_,hc,le,⟨s,by simpa using hs,fun x=>by
      --> s : ℝ;  hs : s = 1 ∨ s = -1;  c : ℝ;  hc : M.IsState (c • u s);  le : M.energy (c • u s) ≤ M.energy f
      --> x : X  ⊢ (c • u s) ((R k) x) = s * (c • u s) x
      simp only [u,Pi.smul_apply,Pi.add_apply,Function.comp,RR,smul_eq_mul]
      --> ⊢ c * (f ((R k) x) + s * f x) = s * (c * (f x + s * f ((R k) x)))
      rcases hs with rfl|rfl <;> ring⟩,fun l t ht x=>by
      --> s : ℝ;  hs : s = 1 ∨ s = -1;  c : ℝ;  hc : M.IsState (c • u s);  le : M.energy (c • u s) ≤ M.energy f
      --> l : Fin 3;  t : ℝ;  ht : ∀ (x : X), f ((R l) x) = t * f x;  x : X
      --> ⊢ (c • u s) ((R l) x) = t * (c • u s) x
      simp only [u,Pi.smul_apply,Pi.add_apply,Function.comp,RC k l,ht,smul_eq_mul]; /-> ⊢ c * (t * f x + s * (t * f ((R k) x))) = t * (c * (f x + s * f ((R k) x))) -/ ring⟩
  --> w : ∀ (s : ℝ), s = 1 ∨ s = -1 → ∫ (x : X), u s x ^ 2 = 0 ∧ ∫ (x : X), D (u s) x = 0 ∨ M.energy f * ∫ (x : X), u s x ^ 2 < ∫ (x : X), D (u s) x
  have m := congrArg (M.energy f*·) n
  --> m : M.energy f * ((∫ (x : X), u 1 x ^ 2) + ∫ (x : X), u (-1) x ^ 2) = M.energy f * (4 * 1)
  rcases w 1 (by simp) with ⟨a,b⟩|b <;> rcases w (-1) (by simp) with ⟨c,d⟩|d <;> (try rw [a] at m) <;> (try rw [c] at m) <;> linarith
lemma reg (v) (h:v∈region) : 0≤v 1 ∧ 0≤v 2 := …  -- left out, as it's much like another proof
lemma nz (k i) : ∀ᵐ x:X,x i k≠0 := by
  let L:X→ₗ[ℝ]ℝ := ⟨⟨fun x=>x i k,fun _ _=>rfl⟩,fun _ _=>rfl⟩
  refine measure_eq_zero_iff_ae_notMem.1 (Measure.addHaar_submodule volume L.ker fun h=>?_)
  --> h : L.ker = ⊤  ⊢ False
  have := Submodule.eq_top_iff'.1 h fun _=>EuclideanSpace.single k 1
  --> this : (fun x => EuclideanSpace.single k 1) ∈ L.ker
  change (EuclideanSpace.single k (1:ℝ)) k=0 at this
  simp at this
lemma up {f} (h:M.IsState f) (a:∀x,f (R 1 x)^2=f x^2) (b:∀x,f (R 2 x)^2=f x^2) : mean (electronsIn region) f≤6.5 := by
  unfold mean
  --> ⊢ ∫ (x : Fin 26 → Space), electronsIn region x * f x ^ 2 ≤ 6.5
  by_cases I:Integrable fun x=>electronsIn region x*f x^2
  swap
  --> I : ¬Integrable (fun x => electronsIn region x * f x ^ 2) volume
  · rw [integral_undef I]; /-> ⊢ 0 ≤ 6.5 -/ norm_num
  --> I : Integrable (fun x => electronsIn region x * f x ^ 2) volume
  have A := dbl 1 I
  --> A : Integrable (fun x => electronsIn region x * f x ^ 2 + electronsIn region ((R 1) x) * f ((R 1) x) ^ 2) volume ∧ ∫ (x : X), electronsIn region x * f x ^ 2 + electronsIn region ((R 1) x) * f ((R 1) x) ^ 2 = 2 * ∫ (x : X), electronsIn region x * f x ^ 2
  have B := dbl 2 A.1
  have := integral_mono_ae B.1 ((sqJ h.1.continuous h.2.1).const_mul 26) (by
    --> ⊢ (fun x => electronsIn region x * f x ^ 2 + electronsIn region ((R 1) x) * f ((R 1) x) ^ 2 + (electronsIn region ((R 2) x) * f ((R 2) x) ^ 2 + electronsIn region ((R 1) ((R 2) x)) * f ((R 1) ((R 2) x)) ^ 2)) ≤ᵐ[volume] fun x => 26 * f x ^ 2
    filter_upwards [ae_all_iff.2 (nz 1),ae_all_iff.2 (nz 2)] with x p q
    --> x : X;  p : ∀ (i : Fin 26), (x i).ofLp 1 ≠ 0;  q : ∀ (i : Fin 26), (x i).ofLp 2 ≠ 0
    --> ⊢ … ≤ 26 * f x ^ 2
    simp only [a,b,←add_mul,electronsIn,←Finset.sum_add_distrib]
    --> ⊢ (∑ x_1, (region.indicator (fun x => 1) (x x_1) + region.indicator (fun x => 1) ((R 1) x x_1) + (region.indicator (fun x => 1) ((R 2) x x_1) + region.indicator (fun x => 1) ((R 1) ((R 2) x) x_1)))) * f x ^ 2 ≤ 26 * f x ^ 2
    refine mul_le_mul_of_nonneg_right ((Finset.sum_le_card_nsmul _ _ 1 fun i _=>?_).trans (by simp)) (sq_nonneg _)
    --> i : Fin 26;  x✝ : i ∈ Finset.univ
    --> ⊢ region.indicator (fun x => 1) (x i) + region.indicator (fun x => 1) ((R 1) x i) + (region.indicator (fun x => 1) ((R 2) x i) + region.indicator (fun x => 1) ((R 1) ((R 2) x) i)) ≤ 1
    have t (v:Space) : region.indicator (fun _=>(1:ℝ)) v≤ if 0≤v 1∧0≤v 2 then 1 else 0 := by
      by_cases h:v∈region
      --> h : v ∈ region
      · simp [h,reg v h]
      --> h : v ∉ region
      · rw [Set.indicator_of_notMem h]; /-> ⊢ 0 ≤ if 0 ≤ v.ofLp 1 ∧ 0 ≤ v.ofLp 2 then 1 else 0 -/ positivity
    --> t : ∀ (v : Space), region.indicator (fun x => 1) v ≤ if 0 ≤ v.ofLp 1 ∧ 0 ≤ v.ofLp 2 then 1 else 0
    refine (add_le_add (add_le_add (t _) (t _)) (add_le_add (t _) (t _))).trans ?_
    --> ⊢ ((if 0 ≤ (x i).ofLp 1 ∧ 0 ≤ (x i).ofLp 2 then 1 else 0) + if 0 ≤ ((R 1) x i).ofLp 1 ∧ 0 ≤ ((R 1) x i).ofLp 2 then 1 else 0) + ((if 0 ≤ ((R 2) x i).ofLp 1 ∧ 0 ≤ ((R 2) x i).ofLp 2 then 1 else 0) + if 0 ≤ ((R 1) ((R 2) x) i).ofLp 1 ∧ 0 ≤ ((R 1) ((R 2) x) i).ofLp 2 then 1 else 0) ≤ 1
    rcases (p i).lt_or_gt with p|p <;> rcases (q i).lt_or_gt with q|q <;> simp [Ra,ra,p.le,q.le,p.not_ge,q.not_ge])
  --> this : ∫ (x : X), electronsIn region x * f x ^ 2 + electronsIn region ((R 1) x) * f ((R 1) x) ^ 2 + (electronsIn region ((R 2) x) * f ((R 2) x) ^ 2 + electronsIn region ((R 1) ((R 2) x)) * f ((R 1) ((R 2) x)) ^ 2) ≤ ∫ (x : X), 26 * f x ^ 2
  rw [B.2,A.2,integral_const_mul,h.2.2.2] at this
  --> this : 2 * (2 * ∫ (x : X), electronsIn region x * f x ^ 2) ≤ 26 * 1
  linarith
lemma hi : quantity≤6.5 := …  -- left out, as it's proved elsewhere
lemma lo : 0≤quantity :=
  Real.sSup_nonneg' ⟨0,⟨1,one_pos,fun _ _ _=>integral_nonneg fun _=>mul_nonneg (Finset.sum_nonneg fun _ _=>Set.indicator_nonneg (by simp) _) (sq_nonneg _)⟩,le_rfl⟩
end
theorem main : Facts → Claim (0.0) ∧ ¬Claim (6.50000000000000000001) :=
  fun _=>by unfold Claim; /-> ⊢ 0.0 ≤ quantity ∧ ¬6.50000000000000000001 ≤ quantity -/ constructor <;> linarith [lo,hi]
```
